# Isotope shift of Ga²⁴⁺: bounds proved in Lean

## Problem

I want rigorous lower and upper bounds on the mass shift of the ground-state energy of the gallium ion Ga²⁴⁺, in hartree: the energy of seven electrons with the gallium-69 nucleus, less that with the gallium-71 nucleus. A nucleus of finite mass moves. The Hamiltonian is the nonrelativistic Coulomb one for point charges, with no other interaction. The Lean file below gives the masses, in electron masses. Any total spin is allowed: the file shares identical particles evenly among their spin projections, which loses no energy level.

## Result

The exact value is between 0 and 0.0024535.

## The claim in Lean 4

```lean
import Mathlib

open MeasureTheory

abbrev Space := EuclideanSpace ℝ (Fin 3)

/-- `N` quantum particles: their masses, their potential energy, and a condition on their wave function. -/
structure Particles (N : ℕ) where
  mass : Fin N → ℝ
  potential : (Fin N → Space) → ℝ
  Allowed : ((Fin N → Space) → ℝ) → Prop

def Particles.IsState {N : ℕ} (S : Particles N) (ψ : (Fin N → Space) → ℝ) : Prop :=
  ContDiff ℝ (⊤ : ℕ∞) ψ ∧ HasCompactSupport ψ ∧ S.Allowed ψ ∧ ∫ x, ψ x ^ 2 = 1

noncomputable def kinetic {N : ℕ} (mass : Fin N → ℝ) (ψ : (Fin N → Space) → ℝ)
    (x : Fin N → Space) : ℝ :=
  ∑ i, ∑ k, fderiv ℝ ψ x (Pi.single i (EuclideanSpace.single k 1)) ^ 2 / (2 * mass i)

noncomputable def Particles.energy {N : ℕ} (S : Particles N) (ψ : (Fin N → Space) → ℝ) : ℝ :=
  ∫ x, (kinetic S.mass ψ x + S.potential x * ψ x ^ 2)

noncomputable def Particles.groundEnergy {N : ℕ} (S : Particles N) : ℝ :=
  sInf (S.energy '' {ψ | S.IsState ψ})

/-- The Pauli principle for electrons, of which the first `up` have spin up and the rest spin down. -/
def Pauli {N : ℕ} (up : ℕ) (ψ : (Fin N → Space) → ℝ) : Prop :=
  ∀ i j : Fin N, i ≠ j → (i.val < up ↔ j.val < up) → ∀ x, ψ (x ∘ Equiv.swap i j) = -ψ x

/-- The Coulomb energy of electrons at `x`, among nuclei given as (charge, position). -/
noncomputable def coulomb {N : ℕ} (nuclei : List (ℝ × Space)) (x : Fin N → Space) : ℝ :=
  ∑ i, ((∑ j ∈ Finset.Iio i, 1 / ‖x i - x j‖) - (nuclei.map fun n => n.1 / ‖x i - n.2‖).sum)

/-- The Coulomb repulsion of the nuclei, with each pair counted once. -/
noncomputable def nuclearRepulsion : List (ℝ × Space) → ℝ
  | [] => 0
  | n :: rest => (rest.map fun m => n.1 * m.1 / ‖n.2 - m.2‖).sum + nuclearRepulsion rest

/-- `N` electrons, `up` of them with spin up, among fixed nuclei. -/
noncomputable def molecule (N up : ℕ) (nuclei : List (ℝ × Space)) : Particles N where
  mass _ := 1
  potential x := coulomb nuclei x + nuclearRepulsion nuclei
  Allowed := Pauli up

/-- The same particles, with a further condition on their wave function. -/
def Particles.restrict {N : ℕ} (S : Particles N) (P : ((Fin N → Space) → ℝ) → Prop) : Particles N :=
  { S with Allowed := fun ψ => S.Allowed ψ ∧ P ψ }

/-- The same particles, with `V` added to their potential energy. -/
def Particles.perturb {N : ℕ} (S : Particles N) (V : (Fin N → Space) → ℝ) : Particles N :=
  { S with potential := fun x => S.potential x + V x }

/-- The energy levels, by the min-max principle. They are counted from 0, with multiplicity. -/
noncomputable def Particles.level {N : ℕ} (S : Particles N) (k : ℕ) : ℝ :=
  sInf {E | ∃ ψ : Fin (k + 1) → (Fin N → Space) → ℝ, ∀ c : Fin (k + 1) → ℝ, ∑ a, c a ^ 2 = 1 →
    S.IsState (∑ a, c a • ψ a) ∧ S.energy (∑ a, c a • ψ a) ≤ E}

noncomputable def mean {N : ℕ} (f ψ : (Fin N → Space) → ℝ) : ℝ :=
  ∫ x, f x * ψ x ^ 2

/-- The value of `A` in the ground state, or its least value if there are several: the lower limit of
`A ψ` as the energy of `ψ` tends to the lowest. -/
noncomputable def Particles.groundValue {N : ℕ} (S : Particles N) (A : ((Fin N → Space) → ℝ) → ℝ) : ℝ :=
  sSup {a | ∃ ε > 0, ∀ ψ, S.IsState ψ → S.energy ψ ≤ S.groundEnergy + ε → a ≤ A ψ}

/-- Moving point charges, among any fixed nuclei. Particles with the same label are identical and have
the same spin projection. They are bosons if that label is in `bosons`, and otherwise fermions. -/
noncomputable def moving (N : ℕ) (mass charge : Fin N → ℝ) (label : Fin N → ℕ) (bosons : List ℕ)
    (fixed : List (ℝ × Space)) : Particles N where
  mass := mass
  potential x := (∑ i, ((∑ j ∈ Finset.Iio i, charge i * charge j / ‖x i - x j‖) +
    (fixed.map fun n => charge i * n.1 / ‖x i - n.2‖).sum)) + nuclearRepulsion fixed
  Allowed ψ := ∀ i j, i ≠ j → label i = label j →
    ∀ x, ψ (x ∘ Equiv.swap i j) = if label i ∈ bosons then ψ x else -ψ x

noncomputable def lighter : Particles 8 :=
  moving 8
    (mass := ![1, 1, 1, 1, 1, 1, 1, 125612.7])
    (charge := ![-1, -1, -1, -1, -1, -1, -1, 31])
    (label := ![0, 0, 0, 0, 1, 1, 1, 2])
    (bosons := []) (fixed := [])

noncomputable def heavier : Particles 8 :=
  moving 8
    (mass := ![1, 1, 1, 1, 1, 1, 1, 129256.9])
    (charge := ![-1, -1, -1, -1, -1, -1, -1, 31])
    (label := ![0, 0, 0, 0, 1, 1, 1, 2])
    (bosons := []) (fixed := [])

noncomputable def quantity : ℝ :=
  lighter.groundEnergy - heavier.groundEnergy

def Claim (bound : ℝ) : Prop :=
  bound ≤ quantity
```

No numerical facts are assumed, so `Facts` below is just `True`.

## Proof

Comments that start with `-->` or `/->` are Lean's own output: what is new in the first goal and its hypotheses before the next tactic, apart from very long entries. In them, … is a subterm that hasn't changed since that goal or hypothesis was last shown.

```lean
-- Left out here: 1120 repetitive declarations (Config, unit, unitOf, …, rh).
section
open QM
lemma ie {N} (m) {V f : Config N → ℝ} (w : Weight V) (h : Test f) :
    Integrable fun x => kinetic m f x+V x*f x^2 := by
  simp only [kinetic_eq,gradSqOf]
  --> ⊢ Integrable (fun x => ∑ i, (∑ k, pd (unitOf i k) f x ^ 2) / (2 * m i) + V x * f x ^ 2) volume
  fun_prop
lemma fill (c : Space) {f : Config 7 → ℝ} (h : Test f) (p : Pauli 4 f) :
    -1561.625*(∫ x,f x^2) ≤ ∫ x, ∑ i,(gradSqOf i f x/2+ -31/‖x i-c‖*f x^2) := by
  have z : (0:ℝ)<31 := by norm_num
  have e : hydrogenShells 1={(0,0,0)} := by decide
  have m : (0,0,0)∈hydrogenShells 1 := by simp [e]
  have t := trial_hydrogenState z m
  --> t : Trial (hydrogenState 31 (0, 0, 0))
  have n : ∫ y,hydrogenState 31 (0,0,0) (y-c)^2=1 := by
    rw [integral_sub_right_eq_self (fun y => hydrogenState 31 (0,0,0) y^2)]
    --> ⊢ ∫ (x : Space), hydrogenState 31 (0, 0, 0) x ^ 2 ∂volume = 1
    simpa [sq] using hydrogenState_orthonormal z m m
  have k := fun s => filling_squares (t:={0}) (w:=fun _:ℕ => 360.375) (e:= -120.125)
    (v:=fun y => -31/‖y-c‖) (f:=fun _ y => hydrogenState 31 (0,0,0) (y-c)) s (by norm_num) p h
    (by fun_prop) (by intros; fun_prop) (by norm_num) (by
      --> s : ℕ
      --> ⊢ ∀ (u : Space → ℝ), Test u → -120.125 * ∫ (y : Space), u y ^ 2 ≤ form₁ (fun y => -31 / ‖y - c‖) u u + ∑ a ∈ {0}, 360.375 * (∫ (y : Space), hydrogenState 31 (0, 0, 0) (y - c) * u y) ^ 2
      intro u hu
      --> u : Space → ℝ;  hu : Test u
      have := hydrogen_shells z c 1 hu
      --> this : (bohrLevel 31 1 * ∫ (x : Space), u x ^ 2) - ∑ q ∈ hydrogenShells 1, (bohrLevel 31 1 - bohrLevel 31 (q.2.2 + q.1)) * (∫ (x : Space), hydrogenState 31 q (x - c) * u x) ^ 2 ≤ form₁ (fun x => -31 / ‖x - c‖) u u
      norm_num [e,bohrLevel] at this ⊢
      --> this : -(961 / 8 * ∫ (x : Space), u x ^ 2) ≤ form₁ (fun x => -31 / ‖x - c‖) u u + 2883 / 8 * (∫ (x : Space), hydrogenState 31 (0, 0, 0) (x - c) * u x) ^ 2
      --> ⊢ -(961 / 8 * ∫ (y : Space), u y ^ 2) ≤ form₁ (fun y => -31 / ‖y - c‖) u u + 2883 / 8 * …
      linarith)
  --> k : ∀ (s : ℕ), (↑(spinCount 7 4 s) * -120.125 - ∑ a ∈ {0}, 360.375 * ∫ (y : Space), hydrogenState 31 (0, 0, 0) (y - c) ^ 2) * ∫ (x : Config 7), f x ^ 2 ≤ ∑ i with spin 4 i = s, ((∫ (x : Config 7), gradSqOf i f x) / 2 + ∫ (x : Config 7), -31 / ‖x i - c‖ * f x ^ 2)
  have a := add_spins (k 0) (k 1)
  --> a : ((↑(spinCount 7 4 0) * -120.125 - ∑ a ∈ {0}, 360.375 * ∫ (y : Space), hydrogenState 31 (0, 0, 0) (y - c) ^ 2) * ∫ (x : Config 7), f x ^ 2) + (↑(spinCount 7 4 1) * -120.125 - ∑ a ∈ {0}, 360.375 * ∫ (y : Space), hydrogenState 31 (0, 0, 0) (y - c) ^ 2) * ∫ (x : Config 7), f x ^ 2 ≤ ∑ i, ((∫ (x : Config 7), gradSqOf i f x) / 2 + ∫ (x : Config 7), -31 / ‖x i - c‖ * f x ^ 2)
  rw [integral_finset_sum _ (by intros; unfold gradSqOf; /-> i✝ : Fin 7;  a✝ : i✝ ∈ Finset.univ  ⊢ Integrable (fun x => (∑ k, pd (unitOf i✝ k) f x ^ 2) / 2 + -31 / ‖x i✝ - c‖ * f x ^ 2) volume -/ fun_prop)]
  --> ⊢ -1561.625 * ∫ (x : Config 7), f x ^ 2 ≤ ∑ i, ∫ (a : Config 7), gradSqOf i f a / 2 + -31 / ‖a i - c‖ * f a ^ 2
  refine le_trans ?_ (a.trans (Finset.sum_le_sum fun i _ => ?_))
  --> ⊢ … ≤ ((↑(spinCount 7 4 0) * -120.125 - ∑ a ∈ {0}, 360.375 * ∫ (y : Space), hydrogenState 31 (0, 0, 0) (y - c) ^ 2) * ∫ (x : Config 7), f x ^ 2) + (↑(spinCount 7 4 1) * -120.125 - ∑ a ∈ {0}, 360.375 * ∫ (y : Space), hydrogenState 31 (0, 0, 0) (y - c) ^ 2) * ∫ (x : Config 7), f x ^ 2
  · rw [n]; norm_num [spinCount]; /-> ⊢ (2883 / 4 * ∫ (x : Config 7), f x ^ 2) + 6727 / 8 * ∫ (x : Config 7), f x ^ 2 ≤ 12493 / 8 * ∫ (x : Config 7), f x ^ 2 -/ linarith
  --> i : Fin 7;  x✝ : i ∈ Finset.univ
  --> ⊢ (∫ (x : Config 7), gradSqOf i f x) / 2 + ∫ (x : Config 7), -31 / ‖x i - c‖ * f x ^ 2 ≤ …
  · rw [integral_add (by unfold gradSqOf; fun_prop) (by fun_prop),integral_div]
def J (c : Space) (y : Config 7) : Config 8 := Fin.snoc y c
lemma je (c y) : J c y= ![y 0,y 1,y 2,y 3,y 4,y 5,y 6,c] := by
  funext i; /-> i : Fin 8  ⊢ J c y i = ![y 0, y 1, y 2, y 3, y 4, y 5, y 6, c] i -/ fin_cases i <;> rfl
lemma fub {F : Config 8 → ℝ} (h : Integrable F) (p : ∀ c,0≤∫ y,F (J c y)) : 0≤∫ x,F x := by
  have m := (volume_preserving_piFinSuccAbove (fun _:Fin 8 => Space) (Fin.last 7)).symm
  --> m : MeasurePreserving (⇑(MeasurableEquiv.piFinSuccAbove (fun x => Space) (Fin.last 7)).symm) volume volume
  rw [←m.integral_comp']
  --> ⊢ 0 ≤ ∫ (x : Space × (Fin 7 → Space)), F ((MeasurableEquiv.piFinSuccAbove (fun x => Space) (Fin.last 7)).symm x) ∂volume
  erw [integral_prod _ (m.integrable_comp_of_integrable h)]
  --> ⊢ 0 ≤ ∫ (x : Space) (y : Fin 7 → Space), (F ∘ ⇑…) (x, y)
  refine integral_nonneg fun c => (p c).trans_eq ?_
  --> c : Space  ⊢ ∫ (y : Config 7), F (J c y) = ∫ (y : Fin 7 → Space), … (c, y)
  congr 1; funext y
  --> y : Config 7
  --> ⊢ F (J c y) = (F ∘ ⇑(MeasurableEquiv.piFinSuccAbove (fun x => Space) (Fin.last 7)).symm) (c, y)
  exact congrArg F (Fin.insertNth_last' c y).symm
lemma low : -1561.625≤heavier.groundEnergy := …  -- left out, as it's proved elsewhere
noncomputable def tt : ℝ := 1-1.5711e-6
noncomputable def ww (i:Fin 8) : ℝ := 0.999999*heavier.mass i/129263.9
lemma alg (p:Fin 8 → ℝ) : ∑ i,(tt*(p i-ww i*∑ j,p j))^2/(2*lighter.mass i) ≤ tt*∑ i,p i^2/(2*heavier.mass i) := by
  obtain ⟨u,hu⟩ : ∃ u,∑ j,p j=129263.9*u := ⟨(∑ j,p j)/129263.9,by ring⟩
  have c := sq_sum_le_card_mul_sum_sq (s:=Finset.univ) (f:=fun i:Fin 7 => p i.castSucc-u)
  --> c : (∑ i, (p i.castSucc - u)) ^ 2 ≤ ↑Finset.univ.card * ∑ i, (p i.castSucc - u) ^ 2
  have a := sq_nonneg (p 7-129256.9*u)
  --> a : 0 ≤ (p 7 - 129256.9 * u) ^ 2
  have b := sq_nonneg (p 7-129256.9*u-100000*u)
  --> b : 0 ≤ (p 7 - 129256.9 * u - 100000 * u) ^ 2
  rw [hu]
  --> ⊢ ∑ i, (tt * (p i - ww i * (129263.9 * u))) ^ 2 / (2 * lighter.mass i) ≤ …
  simp only [Fin.sum_univ_seven] at c
  simp [Fin.sum_univ_eight,tt,ww,lighter,heavier,moving] at hu c ⊢
  --> hu : p 0 + p 1 + p 2 + p 3 + p 4 + p 5 + p 6 + p 7 = 129263.9 * u
  --> c : (p 0 - u + (p 1 - u) + (p 2 - u) + (p 3 - u) + (p 4 - u) + (p 5 - u) + (p 6 - u)) ^ 2 ≤ 7 * ((p 0 - u) ^ 2 + (p 1 - u) ^ 2 + (p 2 - u) ^ 2 + (p 3 - u) ^ 2 + (p 4 - u) ^ 2 + (p 5 - u) ^ 2 + (p 6 - u) ^ 2)
  --> ⊢ (long)
  rw [eq_sub_of_add_eq' hu] at a b ⊢
  --> a : 0 ≤ (129263.9 * u - (p 0 + p 1 + p 2 + p 3 + p 4 + p 5 + p 6) - 129256.9 * u) ^ 2
  --> b : 0 ≤ (129263.9 * u - (p 0 + p 1 + p 2 + p 3 + p 4 + p 5 + p 6) - 129256.9 * u - 100000 * u) ^ 2
  --> ⊢ (long)
  clear hu
  norm_num at a b ⊢
  --> a : 0 ≤ (1292639 / 10 * u - (p 0 + p 1 + p 2 + p 3 + p 4 + p 5 + p 6) - 1292569 / 10 * u) ^ 2
  --> b : 0 ≤ (1292639 / 10 * u - (p 0 + p 1 + p 2 + p 3 + p 4 + p 5 + p 6) - 1292569 / 10 * u - 100000 * u) ^ 2
  --> ⊢ (long)
  linarith [sq_nonneg u]
noncomputable def LL : Config 8 →ₗ[ℝ] Config 8 := tt • (LinearMap.id-LinearMap.pi fun _ => ∑ j,ww j • LinearMap.proj j)
lemma la (x i) : LL x i=tt • (x i-∑ j,ww j • x j) := by simp [LL]
lemma tp : 0<tt := by norm_num [tt]
lemma li : Function.Injective LL := by
  refine (injective_iff_map_eq_zero _).2 fun x h => ?_
  --> x : Config 8;  h : LL x = 0  ⊢ x = 0
  have e (i) : x i=∑ j,ww j • x j := by simpa [la,tp.ne',sub_eq_zero] using congrFun h i
  obtain ⟨c,rfl⟩ : ∃ c,x=fun _ => c := ⟨_,funext e⟩
  --> c : Space;  h : (LL fun x => c) = 0;  e : ∀ (i : Fin 8), (fun x => c) i = ∑ j, ww j • (fun x => c) j
  --> ⊢ (fun x => c) = 0
  have a : (1-∑ j,ww j) • c=0 := by rw [sub_smul,one_smul,Finset.sum_smul]; /-> ⊢ c - ∑ i, ww i • c = 0 -/ exact sub_eq_zero.2 (e 0)
  funext i
  --> i : Fin 8  ⊢ c = 0 i
  exact (smul_eq_zero.1 a).resolve_left (by simp [Fin.sum_univ_eight,ww,heavier,moving]; /-> ⊢ ¬1 - (0.999999 / 129263.9 + 0.999999 / 129263.9 + 0.999999 / 129263.9 + 0.999999 / 129263.9 + 0.999999 / 129263.9 + 0.999999 / 129263.9 + 0.999999 / 129263.9 + 0.999999 * 129256.9 / 129263.9) = 0 -/ norm_num)
lemma upp : lighter.groundEnergy/tt≤heavier.groundEnergy := …  -- left out, as it's proved elsewhere
lemma mon : heavier.groundEnergy≤lighter.groundEnergy := by
  refine rl.le_groundEnergy_iff.2 fun f h p => (rh.le_groundEnergy_iff.1 le_rfl f h p).trans ?_
  refine integral_mono (ie _ rh.weight h) (ie _ rl.weight h) fun x => add_le_add ?_ le_rfl
  refine Finset.sum_le_sum fun i _ => Finset.sum_le_sum fun k _ => div_le_div_of_nonneg_left (sq_nonneg _) ?_ ?_
  all_goals fin_cases i <;> norm_num [lighter,heavier,moving]
theorem main : Facts → Claim (0) ∧ ¬Claim (0.0024535) := by
  intro _
  --> a✝ : Facts
  have a := (div_le_iff₀ tp).1 upp
  --> a : lighter.groundEnergy ≤ heavier.groundEnergy * tt
  unfold tt at a
  --> a : lighter.groundEnergy ≤ heavier.groundEnergy * (1 - 15711e-10)
  unfold Claim quantity
  --> ⊢ 0 ≤ lighter.groundEnergy - heavier.groundEnergy ∧ ¬24535e-7 ≤ lighter.groundEnergy - heavier.groundEnergy
  exact ⟨by linarith [mon],by linarith [low]⟩
end
```
